# H₈²⁺: excitation energy: bounds proved in Lean

## Problem

I want rigorous lower and upper bounds on an excitation energy, in hartree, of H₈²⁺ as a straight chain of 8 nuclei with neighbours about 5 bohr apart. It is the lowest energy among states with the symmetry ⁵Πg (total spin 2, orbital angular momentum ±1 about the axis, even under inversion), minus the lowest among states with the symmetry ⁵Σg⁺ (total spin 2, orbital angular momentum 0 about the axis, even under reflection in a plane that contains the axis, even under inversion). The Hamiltonian is the nonrelativistic Coulomb one, with fixed point nuclei, and the energy includes their repulsion. The Lean file below gives their positions in bohr.

## Result

The exact value is between -13.36710 and 13.367100001.

## The claim in Lean 4

```lean
import Mathlib

open MeasureTheory

abbrev Space := EuclideanSpace ℝ (Fin 3)

/-- `N` quantum particles: their masses, their potential energy, and a condition on their wave function. -/
structure Particles (N : ℕ) where
  mass : Fin N → ℝ
  potential : (Fin N → Space) → ℝ
  Allowed : ((Fin N → Space) → ℝ) → Prop

def Particles.IsState {N : ℕ} (S : Particles N) (ψ : (Fin N → Space) → ℝ) : Prop :=
  ContDiff ℝ (⊤ : ℕ∞) ψ ∧ HasCompactSupport ψ ∧ S.Allowed ψ ∧ ∫ x, ψ x ^ 2 = 1

noncomputable def kinetic {N : ℕ} (mass : Fin N → ℝ) (ψ : (Fin N → Space) → ℝ)
    (x : Fin N → Space) : ℝ :=
  ∑ i, ∑ k, fderiv ℝ ψ x (Pi.single i (EuclideanSpace.single k 1)) ^ 2 / (2 * mass i)

noncomputable def Particles.energy {N : ℕ} (S : Particles N) (ψ : (Fin N → Space) → ℝ) : ℝ :=
  ∫ x, (kinetic S.mass ψ x + S.potential x * ψ x ^ 2)

noncomputable def Particles.groundEnergy {N : ℕ} (S : Particles N) : ℝ :=
  sInf (S.energy '' {ψ | S.IsState ψ})

/-- The Pauli principle for electrons, of which the first `up` have spin up and the rest spin down. -/
def Pauli {N : ℕ} (up : ℕ) (ψ : (Fin N → Space) → ℝ) : Prop :=
  ∀ i j : Fin N, i ≠ j → (i.val < up ↔ j.val < up) → ∀ x, ψ (x ∘ Equiv.swap i j) = -ψ x

/-- The Coulomb energy of electrons at `x`, among nuclei given as (charge, position). -/
noncomputable def coulomb {N : ℕ} (nuclei : List (ℝ × Space)) (x : Fin N → Space) : ℝ :=
  ∑ i, ((∑ j ∈ Finset.Iio i, 1 / ‖x i - x j‖) - (nuclei.map fun n => n.1 / ‖x i - n.2‖).sum)

/-- The Coulomb repulsion of the nuclei, with each pair counted once. -/
noncomputable def nuclearRepulsion : List (ℝ × Space) → ℝ
  | [] => 0
  | n :: rest => (rest.map fun m => n.1 * m.1 / ‖n.2 - m.2‖).sum + nuclearRepulsion rest

/-- `N` electrons, `up` of them with spin up, among fixed nuclei. -/
noncomputable def molecule (N up : ℕ) (nuclei : List (ℝ × Space)) : Particles N where
  mass _ := 1
  potential x := coulomb nuclei x + nuclearRepulsion nuclei
  Allowed := Pauli up

/-- The same particles, with a further condition on their wave function. -/
def Particles.restrict {N : ℕ} (S : Particles N) (P : ((Fin N → Space) → ℝ) → Prop) : Particles N :=
  { S with Allowed := fun ψ => S.Allowed ψ ∧ P ψ }

/-- The same particles, with `V` added to their potential energy. -/
def Particles.perturb {N : ℕ} (S : Particles N) (V : (Fin N → Space) → ℝ) : Particles N :=
  { S with potential := fun x => S.potential x + V x }

/-- The energy levels, by the min-max principle. They are counted from 0, with multiplicity. -/
noncomputable def Particles.level {N : ℕ} (S : Particles N) (k : ℕ) : ℝ :=
  sInf {E | ∃ ψ : Fin (k + 1) → (Fin N → Space) → ℝ, ∀ c : Fin (k + 1) → ℝ, ∑ a, c a ^ 2 = 1 →
    S.IsState (∑ a, c a • ψ a) ∧ S.energy (∑ a, c a • ψ a) ≤ E}

noncomputable def mean {N : ℕ} (f ψ : (Fin N → Space) → ℝ) : ℝ :=
  ∫ x, f x * ψ x ^ 2

/-- The value of `A` in the ground state, or its least value if there are several: the lower limit of
`A ψ` as the energy of `ψ` tends to the lowest. -/
noncomputable def Particles.groundValue {N : ℕ} (S : Particles N) (A : ((Fin N → Space) → ℝ) → ℝ) : ℝ :=
  sSup {a | ∃ ε > 0, ∀ ψ, S.IsState ψ → S.energy ψ ≤ S.groundEnergy + ε → a ≤ A ψ}

/-- Fock's condition that the spin can't be raised. With `Pauli up`, it makes the total spin exactly `up - N / 2`. -/
def PureSpin {N : ℕ} (up : ℕ) (ψ : (Fin N → Space) → ℝ) : Prop :=
  ∀ j : Fin N, up ≤ j.val → ∀ x, ψ x = ∑ i : Fin N with i.val < up, ψ (x ∘ Equiv.swap i j)

/-- Applying `g` to all the positions at once multiplies `ψ` by `s`. -/
def HasSign {N : ℕ} (g : Space → Space) (s : ℝ) (ψ : (Fin N → Space) → ℝ) : Prop :=
  ∀ x, ψ (g ∘ x) = s * ψ x

noncomputable def rotateAboutZ (θ : ℝ) (r : Space) : Space :=
  !₂[Real.cos θ * r 0 - Real.sin θ * r 1, Real.sin θ * r 0 + Real.cos θ * r 1, r 2]

/-- `ψ` combines only the total orbital angular momenta `m` and `-m` about the z axis. -/
def HasAxialMomentum {N : ℕ} (m : ℕ) (ψ : (Fin N → Space) → ℝ) : Prop :=
  ∀ θ x, ψ (rotateAboutZ θ ∘ x) + ψ (rotateAboutZ (-θ) ∘ x) = 2 * Real.cos (m * θ) * ψ x

noncomputable def nuclei : List (ℝ × Space) :=
  [(1, !₂[0, 0, -17.5]), (1, !₂[0, 0, -12.5]), (1, !₂[0, 0, -7.5]),
   (1, !₂[0, 0, -2.5]), (1, !₂[0, 0, 2.5]), (1, !₂[0, 0, 7.5]),
   (1, !₂[0, 0, 12.5]), (1, !₂[0, 0, 17.5])]

noncomputable def reference : Particles 6 :=
  (molecule 6 5 nuclei).restrict fun ψ =>
    PureSpin 5 ψ ∧
    HasAxialMomentum 0 ψ ∧
    HasSign (fun r => !₂[r 0, -r 1, r 2]) 1 ψ ∧
    HasSign (fun r => -r) 1 ψ

noncomputable def states : Particles 6 :=
  (molecule 6 5 nuclei).restrict fun ψ =>
    PureSpin 5 ψ ∧
    HasAxialMomentum 1 ψ ∧
    HasSign (fun r => -r) 1 ψ

noncomputable def quantity : ℝ :=
  states.groundEnergy - reference.groundEnergy

def Claim (bound : ℝ) : Prop :=
  bound ≤ quantity
```

## Numerical facts

These assertions were checked in ball arithmetic. The proof assumes them, as the proposition `Facts` about exact real numbers, with their definitions in the namespace `Numerics`. A body of `...` stands for an array in the certificate.

```python
def d(k: Nat, a: Nat) -> Real:
    return max(0, abs(real(k)/10000-5*real(a))-0.0001)
def f(r: Real) -> Real:
    return 1-r/sqrt(r*r+6)
def g(r: Real) -> Real:
    return 1/sqrt(r*r+6)+3/sqrt(r*r+6)**3
assert all(sum(g(d(k,a)) for a in range(8))+sum(f(d(k,a)) for a in range(8))**2/2 <= 2.22785 for k in range(350001))
```

## Proof

Comments that start with `-->` or `/->` are Lean's own output: what is new in the first goal and its hypotheses before the next tactic, apart from very long entries. In them, … is a subterm that hasn't changed since that goal or hypothesis was last shown.

```lean
set_option maxHeartbeats 2000000
noncomputable section
open Filter Topology
abbrev X := Fin 6 → Space
abbrev ee (i:Fin 6) (k:Fin 3):X := Pi.single i (EuclideanSpace.single k 1)
def cc (a:ℕ):Space := !₂[0,0,5*a-17.5]
abbrev A := Finset.range 8
def tt (e r:ℝ) := √(r*r+e)
lemma tp {e:ℝ} (h:0<e) (r):0<tt e r := Real.sqrt_pos.2 (by nlinarith)
lemma ts {e:ℝ} (h:0<e) (r):tt e r^2=r*r+e := Real.sq_sqrt (by nlinarith)
lemma tl {e:ℝ} (h:0<e) (r):r≤tt e r := Real.le_sqrt_of_sq_le (by nlinarith)
lemma ns (y:Space):‖y‖^2=y 0^2+y 1^2+y 2^2 := by simp [EuclideanSpace.norm_sq_eq,Fin.sum_univ_three]
def gg (r:ℝ) := 1/tt 6 r+3/tt 6 r^3
def ff (r:ℝ) := 1-r/tt 6 r
lemma six:(0:ℝ)<6 := by norm_num
lemma num (h:Facts) (y:Space):∑ a∈A,gg ‖y-cc a‖+(∑ a∈A,ff ‖y-cc a‖)^2/2≤2.22785 := by
 obtain ⟨z,hz⟩:∃z,z=max 0 (min 35 (y 2+17.5)) := ⟨_,rfl⟩
 have z0:0≤z := by simp [hz]
 have z1:z≤35 := by simp [hz]
 have k0:=Nat.floor_le (show 0≤z*10000 by positivity)
 --> k0 : ↑⌊z * 10000⌋₊ ≤ z * 10000
 have k1:=Nat.lt_floor_add_one (z*10000)
 --> k1 : z * 10000 < ↑⌊z * 10000⌋₊ + 1
 generalize ⌊z*10000⌋₊=k at *
 --> k : ℕ;  k0 : ↑k ≤ z * 10000;  k1 : z * 10000 < ↑k + 1
 have hk:k<350001 := by rify;/-> ⊢ ↑k < 350001 -/ linarith
 have H:∑ a∈A,gg (Numerics.d k a)+(∑ a∈A,ff (Numerics.d k a))^2/2≤2.22785 := h.1 k (by simpa using hk)
 have d0 (a):0≤Numerics.d k a := by simp [Numerics.d]
 have d1 (a) (ha:a∈A):Numerics.d k a≤‖y-cc a‖ := by
  have b:|y 2-(5*a-17.5)|≤‖y-cc a‖ := PiLp.norm_apply_le (y-cc a) 2
  have a7:(a:ℝ)≤7 := by norm_cast;simp at ha;/-> ha : a < 8  ⊢ a ≤ 7 -/ omega
  have a0:(0:ℝ)≤a := by positivity
  unfold Numerics.d
  --> ⊢ max 0 (|↑k / 10000 - 5 * ↑a| - 1e-4) ≤ ‖y - cc a‖
  generalize (a:ℝ)=u at *
  --> u : ℝ;  b : |y.ofLp 2 - (5 * u - 17.5)| ≤ ‖y - cc a‖;  a7 : u ≤ 7;  a0 : 0 ≤ u
  --> ⊢ max 0 (|↑k / 10000 - 5 * u| - 1e-4) ≤ ‖y - cc a‖
  generalize (k:ℝ)=v at *
  --> v : ℝ;  k0 : v ≤ z * 10000;  k1 : z * 10000 < v + 1
  --> ⊢ max 0 (|v / 10000 - 5 * u| - 1e-4) ≤ ‖y - cc a‖
  clear H d0 h
  refine max_le (norm_nonneg _) ?_
  --> ⊢ |v / 10000 - 5 * u| - 1e-4 ≤ ‖y - cc a‖
  rw [sub_le_iff_le_add,abs_le];rw [abs_le] at b
  --> b : -‖y - cc a‖ ≤ y.ofLp 2 - (5 * u - 17.5) ∧ y.ofLp 2 - (5 * u - 17.5) ≤ ‖y - cc a‖
  --> ⊢ -(‖y - cc a‖ + 1e-4) ≤ v / 10000 - 5 * u ∧ v / 10000 - 5 * u ≤ ‖y - cc a‖ + 1e-4
  simp only [max_def,min_def] at hz
  --> hz : z = if 0 ≤ if 35 ≤ y.ofLp 2 + 17.5 then 35 else y.ofLp 2 + 17.5 then if 35 ≤ y.ofLp 2 + 17.5 then 35 else y.ofLp 2 + 17.5 else 0
  split_ifs at hz <;> constructor <;> linarith [b.1,b.2]
 refine le_trans (add_le_add (Finset.sum_le_sum fun a ha=>?_) ?_) H
 --> a : ℕ;  ha : a ∈ A  ⊢ gg ‖y - cc a‖ ≤ gg (Numerics.d k a)
 · have:=d0 a;have:=d1 a ha
   --> this✝ : 0 ≤ Numerics.d k a;  this : Numerics.d k a ≤ ‖y - cc a‖
   unfold gg tt;/-> ⊢ 1 / √(‖y - cc a‖ * ‖y - cc a‖ + 6) + 3 / √(‖y - cc a‖ * ‖y - cc a‖ + 6) ^ 3 ≤ 1 / √(Numerics.d k a * Numerics.d k a + 6) + 3 / √(Numerics.d k a * Numerics.d k a + 6) ^ 3 -/ gcongr
 --> ⊢ (∑ a ∈ A, ff ‖y - cc a‖) ^ 2 / 2 ≤ (∑ a ∈ A, ff (Numerics.d k a)) ^ 2 / 2
 gcongr with a ha
 --> ⊢ 0 ≤ ∑ a ∈ A, ff ‖y - cc a‖
 · exact Finset.sum_nonneg fun a _=>sub_nonneg.2 ((div_le_one (tp six _)).2 (tl six _))
 --> a : ℕ;  ha : a ∈ A  ⊢ ff ‖y - cc a‖ ≤ ff (Numerics.d k a)
 apply sub_le_sub_left
 --> ⊢ Numerics.d k a / tt 6 (Numerics.d k a) ≤ ‖y - cc a‖ / tt 6 ‖y - cc a‖
 rw [div_le_div_iff₀ (tp six _) (tp six _)]
 --> ⊢ Numerics.d k a * tt 6 ‖y - cc a‖ ≤ ‖y - cc a‖ * tt 6 (Numerics.d k a)
 apply le_of_sq_le_sq _ (mul_nonneg (norm_nonneg _) (tp six _).le)
 --> ⊢ (Numerics.d k a * tt 6 ‖y - cc a‖) ^ 2 ≤ (‖y - cc a‖ * tt 6 (Numerics.d k a)) ^ 2
 simp only [mul_pow,ts six]
 --> ⊢ Numerics.d k a ^ 2 * (‖y - cc a‖ * ‖y - cc a‖ + 6) ≤ ‖y - cc a‖ ^ 2 * (Numerics.d k a * Numerics.d k a + 6)
 nlinarith [pow_le_pow_left₀ (d0 a) (d1 a ha) 2]
def U (e:ℝ) (c:Space) (i k) (x:X) := (x i-c) k/tt e ‖x i-c‖
lemma uc {e} (h:0<e) (c i k):ContDiff ℝ 1 (U e c i k) := by
 refine ContDiff.div (by fun_prop) (ContDiff.sqrt ?_ fun x=>by positivity) fun x=>(tp h _).ne'
 --> ⊢ ContDiff ℝ 1 fun x => ‖x i - c‖ * ‖x i - c‖ + e
 simp only [←sq,ns];/-> ⊢ ContDiff ℝ 1 fun x => (x i - c).ofLp 0 ^ 2 + (x i - c).ofLp 1 ^ 2 + (x i - c).ofLp 2 ^ 2 + e -/ fun_prop
lemma ud {e} (h:0<e) (c i k x):fderiv ℝ (U e c i k) x (ee i k)=1/tt e ‖x i-c‖-(x i-c) k^2/tt e ‖x i-c‖^3 := by
 rw [←((uc h c i k).differentiable (by simp) x).lineDeriv_eq_fderiv]
 --> ⊢ lineDeriv ℝ (U e c i k) x (ee i k) = 1 / tt e ‖x i - c‖ - (x i - c).ofLp k ^ 2 / tt e ‖x i - c‖ ^ 3
 have a:=(hasDerivAt_id' (0:ℝ)).const_add ((x i-c) k)
 --> a : HasDerivAt (fun x_1 => (x i - c).ofLp k + x_1) 1 0
 have b:=a.fun_div ((((a.fun_pow 2).sub_const ((x i-c) k^2)).add_const (‖x i-c‖*‖x i-c‖+e)).sqrt (by simp;positivity)) (by simp;/-> ⊢ ¬√(‖x i - c‖ * ‖x i - c‖ + e) = 0 -/ positivity)
 unfold lineDeriv
 --> ⊢ deriv (fun t => U e c i k (x + t • ee i k)) 0 = 1 / tt e ‖x i - c‖ - (x i - c).ofLp k ^ 2 / tt e ‖x i - c‖ ^ 3
 refine Eq.trans ?_ (b.deriv.trans ?_)
 --> ⊢ … = deriv (fun y => ((x i - c).ofLp k + y) / √(((x i - c).ofLp k + y) ^ 2 - (x i - c).ofLp k ^ 2 + (‖x i - c‖ * ‖x i - c‖ + e))) 0
 · congr 1;ext t
   --> t : ℝ
   --> ⊢ U e c i k (x + t • ee i k) = ((x i - c).ofLp k + t) / √(((x i - c).ofLp k + t) ^ 2 - (x i - c).ofLp k ^ 2 + (‖x i - c‖ * ‖x i - c‖ + e))
   simp only [U,tt,←sq,ns]
   --> ⊢ ((x + t • ee i k) i - c).ofLp k / √(((x + t • ee i k) i - c).ofLp 0 ^ 2 + ((x + t • ee i k) i - c).ofLp 1 ^ 2 + ((x + t • ee i k) i - c).ofLp 2 ^ 2 + e) = ((x i - c).ofLp k + t) / √(… + ((x i - c).ofLp 0 ^ 2 + (x i - c).ofLp 1 ^ 2 + (x i - c).ofLp 2 ^ 2 + e))
   fin_cases k <;> simp <;> ring_nf
 --> ⊢ (1 * √(((x i - c).ofLp k + 0) ^ 2 - (x i - c).ofLp k ^ 2 + (‖x i - c‖ * ‖x i - c‖ + e)) - ((x i - c).ofLp k + 0) * (↑2 * ((x i - c).ofLp k + 0) ^ (2 - 1) * 1 / (2 * √(((x i - c).ofLp k + 0) ^ 2 - (x i - c).ofLp k ^ 2 + (‖x i - c‖ * ‖x i - c‖ + e))))) / √(((x i - c).ofLp k + 0) ^ 2 - (x i - c).ofLp k ^ 2 + (‖x i - c‖ * ‖x i - c‖ + e)) ^ 2 = …
 · have:=tp h ‖x i-c‖
   --> this : 0 < tt e ‖x i - c‖
   simp only [add_zero,sub_self,zero_add]
   --> ⊢ (1 * √(‖x i - c‖ * ‖x i - c‖ + e) - (x i - c).ofLp k * (↑2 * (x i - c).ofLp k ^ (2 - 1) * 1 / (2 * √(‖x i - c‖ * ‖x i - c‖ + e)))) / √(‖x i - c‖ * ‖x i - c‖ + e) ^ 2 = …
   rw [←tt];norm_num;/-> ⊢ (tt e ‖x i - c‖ - ((x i).ofLp k - c.ofLp k) * (2 * ((x i).ofLp k - c.ofLp k) / (2 * tt e ‖x i - c‖))) / tt e ‖x i - c‖ ^ 2 = (tt e ‖x i - c‖)⁻¹ - ((x i).ofLp k - c.ofLp k) ^ 2 / tt e ‖x i - c‖ ^ 3 -/ field_simp
lemma dv {e} (h:0<e) (c i x):∑ k,fderiv ℝ (U e c i k) x (ee i k)=2/tt e ‖x i-c‖+e/tt e ‖x i-c‖^3 := by
 simp only [ud h,Fin.sum_univ_three]
 --> ⊢ 1 / tt e ‖x i - c‖ - (x i - c).ofLp 0 ^ 2 / tt e ‖x i - c‖ ^ 3 + (1 / tt e ‖x i - c‖ - (x i - c).ofLp 1 ^ 2 / tt e ‖x i - c‖ ^ 3) + (1 / tt e ‖x i - c‖ - (x i - c).ofLp 2 ^ 2 / tt e ‖x i - c‖ ^ 3) = …
 have:=tp h ‖x i-c‖
 --> this : 0 < tt e ‖x i - c‖
 field_simp
 --> ⊢ tt e ‖x i - c‖ ^ 2 - (x i - c).ofLp 0 ^ 2 + (tt e ‖x i - c‖ ^ 2 - (x i - c).ofLp 1 ^ 2) + (tt e ‖x i - c‖ ^ 2 - (x i - c).ofLp 2 ^ 2) = tt e ‖x i - c‖ ^ 2 * 2 + e
 nlinarith [ts h ‖x i-c‖,ns (x i-c)]
section
variable {p:X→ℝ} (hp:ContDiff ℝ 1 p) (hc:HasCompactSupport p)
include hp hc
lemma iw {f:X→ℝ} (h:Continuous f):Integrable fun x=>f x*p x^2 :=
 (h.mul (hp.continuous.pow 2)).integrable_of_hasCompactSupport (hc.mono (by intro x;simp))
lemma ip:Integrable fun x=>p x^2 := by simpa using iw hp hc (continuous_const (y:=1))
lemma ik (v):Integrable fun x=>fderiv ℝ p x v^2/2 := by
 have:=hp.continuous_fderiv (by simp)
 exact Continuous.integrable_of_hasCompactSupport (by fun_prop) ((hc.fderiv_apply ℝ v).mono (by intro x;simp))
lemma ib {F:X→ℝ} (h:ContDiff ℝ 1 F) (v):∫ x,(fderiv ℝ F x v-F x^2)/2*p x^2≤∫ x,fderiv ℝ p x v^2/2 := by
 have c1:=hp.continuous_fderiv (by simp)
 --> c1 : Continuous (fderiv ℝ p)
 have c2:=h.continuous_fderiv (by simp)
 --> c2 : Continuous (fderiv ℝ F)
 have d1:=hp.differentiable (by simp)
 --> d1 : Differentiable ℝ p
 have d2:=h.differentiable (by simp)
 --> d2 : Differentiable ℝ F
 have d (x):fderiv ℝ (fun x=>p x^2) x v=2*p x*fderiv ℝ p x v := by
  rw [((d1 x).hasFDerivAt.pow 2).fderiv];/-> ⊢ ((2 • p x ^ (2 - 1)) • fderiv ℝ p x) v = 2 * p x * (fderiv ℝ p x) v -/ simp
 have a:Integrable fun x=>F x*fderiv ℝ (fun x=>p x^2) x v := by
  simp only [d]
  --> ⊢ Integrable (fun x => F x * (2 * p x * (fderiv ℝ p x) v)) volume
  exact Continuous.integrable_of_hasCompactSupport (by fun_prop) (hc.mono (by intro x;simp;/-> x : X  ⊢ ¬F x = 0 → ¬p x = 0 → ¬(fderiv ℝ p x) v = 0 → ¬p x = 0 -/ tauto))
 have b:=iw hp hc (f:=fun x=>fderiv ℝ F x v) (by fun_prop)
 --> b : Integrable (fun x => (fderiv ℝ F x) v * p x ^ 2) volume
 have e:=integral_mul_fderiv_eq_neg_fderiv_mul_of_integrable b a (iw hp hc h.continuous) (by intros;fun_prop) (by intros;/-> a✝ : x✝ ∈ tsupport F  ⊢ DifferentiableAt ℝ (fun x => p x ^ 2) x✝ -/ fun_prop)
 --> e : ∫ (x : X), F x * (fderiv ℝ (fun x => p x ^ 2) x) v = -∫ (x : X), (fderiv ℝ F x) v * p x ^ 2
 have c:=(a.fun_add b).div_const 2
 --> c : Integrable (fun x => (F x * (fderiv ℝ (fun x => p x ^ 2) x) v + (fderiv ℝ F x) v * p x ^ 2) / 2) volume
 refine (integral_mono (iw hp hc (by fun_prop)) ((ik hp hc v).fun_add c) fun x=>?_).trans ?_
 --> x : X
 --> ⊢ … ≤ (fderiv ℝ p x) v ^ 2 / 2 + (F x * (fderiv ℝ (fun x => p x ^ 2) x) v + (fderiv ℝ F x) v * p x ^ 2) / 2
 · simp only [d];/-> ⊢ … ≤ (fderiv ℝ p x) v ^ 2 / 2 + (F x * (2 * p x * (fderiv ℝ p x) v) + (fderiv ℝ F x) v * p x ^ 2) / 2 -/ nlinarith [sq_nonneg (F x*p x+fderiv ℝ p x v)]
 --> ⊢ ∫ (x : X), (fderiv ℝ p x) v ^ 2 / 2 + (F x * (fderiv ℝ (fun x => p x ^ 2) x) v + (fderiv ℝ F x) v * p x ^ 2) / 2 ≤ ∫ (x : X), (fderiv ℝ p x) v ^ 2 / 2
 rw [integral_add (ik hp hc v) c];/-> ⊢ (∫ (a : X), (fderiv ℝ p a) v ^ 2 / 2) + ∫ (a : X), (F a * (fderiv ℝ (fun x => p x ^ 2) a) v + (fderiv ℝ F a) v * p a ^ 2) / 2 ≤ ∫ (x : X), (fderiv ℝ p x) v ^ 2 / 2 -/ simp [integral_div,integral_add a b,e]
lemma reg (H:Facts) (i) {e:ℝ} (h:0<e) (h6:e≤6):∫ x,(∑ a∈A,‖x i-cc a‖/(‖x i-cc a‖^2+e))*p x^2≤(∑ k,∫ x,fderiv ℝ p x (ee i k)^2/2)+2.22785*∫ x,p x^2 := by
 let F k x:=∑ a∈A,(U e (cc a) i k x-U 6 (cc a) i k x)
 have c (k):ContDiff ℝ 1 (F k) := ContDiff.sum fun a _=>(uc h _ _ _).sub (uc six _ _ _)
 have I (k):Integrable fun x=>(fderiv ℝ (F k) x (ee i k)-F k x^2)/2*p x^2 :=
  iw hp hc (((((c k).continuous_fderiv (by simp)).clm_apply continuous_const).sub ((c k).continuous.pow 2)).div_const 2)
 refine le_trans ?_ (add_le_add (Finset.sum_le_sum fun k _=>ib hp hc (c k) (ee i k)) le_rfl)
 --> ⊢ … ≤ (∑ i_1, ∫ (x : X), ((fderiv ℝ (F i_1) x) (ee i i_1) - F i_1 x ^ 2) / 2 * p x ^ 2) + 2.22785 * ∫ (x : X), p x ^ 2
 have J:=integrable_finset_sum Finset.univ fun k _=>I k
 --> J : Integrable (fun a => ∑ i_1, ((fderiv ℝ (F i_1) a) (ee i i_1) - F i_1 a ^ 2) / 2 * p a ^ 2) volume
 have K:=(ip hp hc).const_mul 2.22785
 --> K : Integrable (fun x => 2.22785 * p x ^ 2) volume
 rw [←integral_finset_sum _ fun k _=>I k,←integral_const_mul,←integral_add J K]
 --> ⊢ … ≤ ∫ (a : X), ∑ i_1, ((fderiv ℝ (F i_1) a) (ee i i_1) - F i_1 a ^ 2) / 2 * p a ^ 2 + 2.22785 * p a ^ 2
 refine integral_mono_of_nonneg (.of_forall fun x=>by positivity) (J.add K) (.of_forall fun x=>?_)
 --> x : X  ⊢ (fun x => …) x ≤ (fun a => …) x
 simp only [←Finset.sum_mul,←add_mul,←Finset.sum_div,Finset.sum_sub_distrib]
 --> ⊢ … ≤ ((∑ x_1, (fderiv ℝ (F x_1) x) (ee i x_1) - ∑ x_1, F x_1 x ^ 2) / 2 + 2.22785) * p x ^ 2
 gcongr 1
 --> ⊢ ∑ a ∈ A, … ≤ … + 2.22785
 have d (k):fderiv ℝ (F k) x=_ := (HasFDerivAt.fun_sum (u:=A) fun a _=>((uc h (cc a) i k).differentiable (by simp) x).hasFDerivAt.fun_sub ((uc six (cc a) i k).differentiable (by simp) x).hasFDerivAt).fderiv
 --> d : ∀ (k : Fin 3), fderiv ℝ (F k) x = ∑ i_1 ∈ A, (fderiv ℝ (U e (cc i_1) i k) x - fderiv ℝ (U 6 (cc i_1) i k) x)
 have a:∑ a∈A,2*(‖x i-cc a‖/(‖x i-cc a‖^2+e)-gg ‖x i-cc a‖)≤∑ k,fderiv ℝ (F k) x (ee i k) := by
  simp only [d,ContinuousLinearMap.sum_apply,ContinuousLinearMap.sub_apply]
  --> ⊢ … ≤ ∑ x_1, ∑ x_2 ∈ A, ((fderiv ℝ (U e (cc x_2) i x_1) x) (ee i x_1) - (fderiv ℝ (U 6 (cc x_2) i x_1) x) (ee i x_1))
  rw [Finset.sum_comm];gcongr with a
  --> a : ℕ;  a✝ : a ∈ A
  --> ⊢ … ≤ ∑ x_1, ((fderiv ℝ (U e (cc a) i x_1) x) (ee i x_1) - (fderiv ℝ (U 6 (cc a) i x_1) x) (ee i x_1))
  rw [Finset.sum_sub_distrib,dv h,dv six,gg]
  --> ⊢ 2 * (… - (1 / tt 6 ‖x i - cc a‖ + 3 / tt 6 ‖x i - cc a‖ ^ 3)) ≤ 2 / tt e ‖x i - cc a‖ + e / tt e ‖x i - cc a‖ ^ 3 - (2 / tt 6 ‖x i - cc a‖ + 6 / tt 6 ‖x i - cc a‖ ^ 3)
  generalize ‖x i-cc a‖=r
  --> r : ℝ
  --> ⊢ 2 * (r / (r ^ 2 + e) - (1 / tt 6 r + 3 / tt 6 r ^ 3)) ≤ 2 / tt e r + e / tt e r ^ 3 - (2 / tt 6 r + 6 / tt 6 r ^ 3)
  have t:=tp h r
  --> t : 0 < tt e r
  have u:r/(r^2+e)≤1/tt e r := by
   rw [div_le_div_iff₀ (by positivity) t];/-> ⊢ r * tt e r ≤ 1 * (r ^ 2 + e) -/ nlinarith [ts h r,tl h r]
  have v:0≤e/tt e r^3 := by positivity
  linear_combination 2*u+v
 let w:Space:=∑ a∈A,(1/tt e ‖x i-cc a‖-1/tt 6 ‖x i-cc a‖) • (x i-cc a)
 have b:‖w‖≤∑ a∈A,ff ‖x i-cc a‖ := by
  refine norm_sum_le_of_le _ fun a _=>?_
  --> a : ℕ;  x✝ : a ∈ A
  --> ⊢ ‖(1 / tt e ‖x i - cc a‖ - 1 / tt 6 ‖x i - cc a‖) • (x i - cc a)‖ ≤ ff ‖x i - cc a‖
  rw [norm_smul];generalize ‖x i-cc a‖=r
  --> r : ℝ  ⊢ ‖1 / tt e r - 1 / tt 6 r‖ * r ≤ ff r
  rw [Real.norm_of_nonneg (sub_nonneg.2 (one_div_le_one_div_of_le (tp h r) (by unfold tt;gcongr))),ff]
  --> ⊢ (1 / tt e r - 1 / tt 6 r) * r ≤ 1 - r / tt 6 r
  linear_combination (div_le_one (tp h r)).2 (tl h r)
 have q (k):F k x=w k := by
  simp only [w,F,WithLp.ofLp_sum,Finset.sum_apply]
  --> ⊢ ∑ x_1 ∈ A, (U e (cc x_1) i k x - U 6 (cc x_1) i k x) = ∑ c ∈ A, ((1 / tt e ‖x i - cc c‖ - 1 / tt 6 ‖x i - cc c‖) • (x i - cc c)).ofLp k
  refine Finset.sum_congr rfl fun a _=>?_
  --> a : ℕ;  x✝ : a ∈ A
  --> ⊢ U e (cc a) i k x - U 6 (cc a) i k x = ((1 / tt e ‖x i - cc a‖ - 1 / tt 6 ‖x i - cc a‖) • (x i - cc a)).ofLp k
  simp [U];/-> ⊢ ((x i).ofLp k - (cc a).ofLp k) / tt e ‖x i - cc a‖ - ((x i).ofLp k - (cc a).ofLp k) / tt 6 ‖x i - cc a‖ = ((tt e ‖x i - cc a‖)⁻¹ - (tt 6 ‖x i - cc a‖)⁻¹) * ((x i).ofLp k - (cc a).ofLp k) -/ ring
 rw [←Finset.mul_sum,Finset.sum_sub_distrib] at a
 --> a : 2 * (∑ x_1 ∈ A, ‖x i - cc x_1‖ / (‖x i - cc x_1‖ ^ 2 + e) - ∑ x_1 ∈ A, gg ‖x i - cc x_1‖) ≤ ∑ k, (fderiv ℝ (F k) x) (ee i k)
 rw [Fin.sum_univ_three fun k=>F k x^2,q,q,q]
 --> ⊢ … ≤ (… - (w.ofLp 0 ^ 2 + w.ofLp 1 ^ 2 + w.ofLp 2 ^ 2)) / 2 + 2.22785
 linarith [num H (x i),ns w,pow_le_pow_left₀ (norm_nonneg _) b 2]
lemma att (H:Facts) (i):Integrable (fun x=>(∑ a∈A,1/‖x i-cc a‖)*p x^2) ∧ ∫ x,(∑ a∈A,1/‖x i-cc a‖)*p x^2≤(∑ k,∫ x,fderiv ℝ p x (ee i k)^2/2)+2.22785*∫ x,p x^2 := by
 set B:=(∑ k,∫ x,fderiv ℝ p x (ee i k)^2/2)+2.22785*∫ x,p x^2
 --> ⊢ Integrable (fun x => (∑ a ∈ A, 1 / ‖x i - cc a‖) * p x ^ 2) volume ∧ ∫ (x : X), (∑ a ∈ A, 1 / ‖x i - cc a‖) * p x ^ 2 ≤ B
 let f (n:ℕ) (x:X):=(∑ a∈A,‖x i-cc a‖/(‖x i-cc a‖^2+1/(n+1)))*p x^2
 let g (x:X):=(∑ a∈A,1/‖x i-cc a‖)*p x^2
 have I (n):Integrable (f n) := iw hp hc (continuous_finset_sum _ fun a _=>Continuous.div (by fun_prop) (by fun_prop) fun x=>by positivity)
 have T (x):Tendsto (f · x) atTop (𝓝 (g x)) := by
  refine (tendsto_finset_sum _ fun a _=>?_).mul_const _
  --> a : ℕ;  x✝ : a ∈ A
  --> ⊢ Tendsto (fun x_1 => ‖x i - cc a‖ / (‖x i - cc a‖ ^ 2 + 1 / (↑x_1 + 1))) atTop (𝓝 (1 / ‖x i - cc a‖))
  generalize ‖x i-cc a‖=r
  --> r : ℝ  ⊢ Tendsto (fun x => r / (r ^ 2 + 1 / (↑x + 1))) atTop (𝓝 (1 / r))
  by_cases h:r=0
  --> h : r = 0
  · simp [h]
  --> h : ¬r = 0
  rw [show 1/r=r/(r^2+0) by simp [sq]]
  --> ⊢ Tendsto (fun x => r / (r ^ 2 + 1 / (↑x + 1))) atTop (𝓝 (r / (r ^ 2 + 0)))
  exact tendsto_const_nhds.div (tendsto_one_div_add_atTop_nhds_zero_nat.const_add _) (by simpa)
 have m:=aestronglyMeasurable_of_tendsto_ae _ (fun n=>(I n).1) (.of_forall T)
 --> m : AEStronglyMeasurable g volume
 have z:0≤ᵐ[volume]g := .of_forall fun x=>by dsimp [g];/-> x : X  ⊢ 0 ≤ (∑ a ∈ A, 1 / ‖x i - cc a‖) * p x ^ 2 -/ positivity
 have L:∫⁻ x,ENNReal.ofReal (g x)≤.ofReal B := by
  rw [←lintegral_congr fun x=>(ENNReal.tendsto_ofReal (T x)).liminf_eq]
  --> ⊢ ∫⁻ (a : X), liminf (fun a_1 => ENNReal.ofReal (f a_1 a)) atTop ≤ ENNReal.ofReal B
  refine (lintegral_liminf_le' fun n=>(I n).aemeasurable.ennreal_ofReal).trans (liminf_le_of_frequently_le' (.of_forall fun n=>?_))
  --> n : ℕ  ⊢ ∫⁻ (a : X), ENNReal.ofReal (f n a) ≤ ENNReal.ofReal B
  rw [←ofReal_integral_eq_lintegral_ofReal (I n) (.of_forall fun x=>by dsimp [f];/-> x : X  ⊢ 0 ≤ (∑ a ∈ A, ‖x i - cc a‖ / (‖x i - cc a‖ ^ 2 + 1 / (↑n + 1))) * p x ^ 2 -/ positivity)]
  --> ⊢ ENNReal.ofReal (∫ (x : X), f n x) ≤ ENNReal.ofReal B
  exact ENNReal.ofReal_le_ofReal (reg hp hc H i (by positivity) (by field_simp;norm_cast;/-> ⊢ 1 ≤ (n + 1) * 6 -/ omega))
 have J:Integrable g := ⟨m,(hasFiniteIntegral_iff_ofReal z).2 (L.trans_lt (by simp))⟩
 rw [←ofReal_integral_eq_lintegral_ofReal J z] at L
 --> L : ENNReal.ofReal (∫ (x : X), g x) ≤ ENNReal.ofReal B
 exact ⟨J,(ENNReal.ofReal_le_ofReal_iff (by positivity)).1 L⟩
end
def R:=nuclearRepulsion nuclei
lemma rb:0≤R ∧ R≤3 := by
 norm_num [R,nuclearRepulsion,nuclei,EuclideanSpace.norm_eq,Fin.sum_univ_three,Matrix.cons_val_two]
def rep (x:X):=∑ i,∑ j∈Finset.Iio i,1/‖x i-x j‖
def kin (p:X→ℝ) (x:X):=∑ i,∑ k,fderiv ℝ p x (ee i k)^2/2
def M:=molecule 6 5 nuclei
lemma en (H:Facts) {Q p} (h:(M.restrict Q).IsState p):R-13.36710≤M.energy p ∧ (Integrable (fun x=>rep x*p x^2) → M.energy p≤R+(∫ x,kin p x)+∫ x,rep x*p x^2) := by
 obtain ⟨s,c,-,n⟩:=h
 --> s : ContDiff ℝ (↑⊤) p;  c : HasCompactSupport p;  n : ∫ (x : Fin 6 → Space), p x ^ 2 = 1
 have d:ContDiff ℝ 1 p:=s.of_le (by simp)
 have k (i):=integrable_finset_sum Finset.univ fun k _=>ik d c (ee i k)
 --> k : ∀ (i : Fin 6), Integrable (fun a => ∑ i_1, (fderiv ℝ p a) (ee i i_1) ^ 2 / 2) volume
 have K:Integrable (kin p):=integrable_finset_sum _ fun i _=>k i
 let a (x:X):=∑ i,(∑ a∈A,1/‖x i-cc a‖)*p x^2
 have I:Integrable a:=integrable_finset_sum _ fun i _=>(att d c H i).1
 have a0:0≤∫ x,a x:=by dsimp [a];/-> ⊢ 0 ≤ ∫ (x : X), ∑ i, (∑ a ∈ A, 1 / ‖x i - cc a‖) * p x ^ 2 -/ positivity
 have a1:∫ x,a x≤(∫ x,kin p x)+13.36710:=by
  unfold a kin
  --> ⊢ ∫ (x : X), ∑ i, (∑ a ∈ A, 1 / ‖x i - cc a‖) * p x ^ 2 ≤ (∫ (x : X), ∑ i, ∑ k, (fderiv ℝ p x) (ee i k) ^ 2 / 2) + 13.36710
  rw [integral_finset_sum _ fun i _=>(att d c H i).1,integral_finset_sum _ fun i _=>k i]
  --> ⊢ ∑ i, ∫ (a : X), (∑ a_1 ∈ A, 1 / ‖a i - cc a_1‖) * p a ^ 2 ≤ (∑ i, ∫ (a : X), ∑ i_1, (fderiv ℝ p a) (ee i i_1) ^ 2 / 2) + 13.36710
  refine (Finset.sum_le_sum fun i _=>(att d c H i).2).trans ?_
  --> ⊢ ∑ i, ((∑ k, ∫ (x : X), (fderiv ℝ p x) (ee i k) ^ 2 / 2) + 2.22785 * ∫ (x : X), p x ^ 2) ≤ …
  simp only [fun i=>integral_finset_sum Finset.univ fun k _=>ik d c (ee i k),n,Finset.sum_add_distrib]
  --> ⊢ (∑ x, ∑ k, ∫ (x_1 : X), (fderiv ℝ p x_1) (ee x k) ^ 2 / 2) + ∑ x, 2.22785 * 1 ≤ (∑ x, ∑ i, ∫ (a : X), (fderiv ℝ p a) (ee x i) ^ 2 / 2) + 13.36710
  norm_num
 have P:=(ip d c).const_mul R
 --> P : Integrable (fun x => R * p x ^ 2) volume
 have J:=(K.sub' I).fun_add P
 --> J : Integrable (fun i => kin p i - a i + R * p i ^ 2) volume
 have v:∫ x,(kin p x-a x+R*p x^2)=(∫ x,kin p x)-(∫ x,a x)+R:=by
  rw [integral_add (K.sub' I) P,integral_sub K I,integral_const_mul,n,mul_one]
 have l (y:Space):(nuclei.map fun n=>n.1/‖y-n.2‖).sum=∑ a∈A,1/‖y-cc a‖:=by
  norm_num [nuclei,A,Finset.sum_range_succ,cc,add_assoc]
 have e:M.energy p=∫ x,(kin p x-a x+R*p x^2)+rep x*p x^2:=by
  unfold Particles.energy;congr 1;ext x
  --> x : Fin 6 → Space
  --> ⊢ kinetic M.mass p x + M.potential x * p x ^ 2 = kin p x - a x + R * p x ^ 2 + rep x * p x ^ 2
  simp only [M,molecule,kinetic,coulomb,l,kin,a,rep,R,ee,mul_one,Finset.sum_sub_distrib,←Finset.sum_mul];/-> ⊢ ∑ x_1, ∑ x_2, (fderiv ℝ p x) (Pi.single x_1 (EuclideanSpace.single x_2 1)) ^ 2 / 2 + (∑ x_1, ∑ j < x_1, 1 / ‖x x_1 - x j‖ - ∑ x_1, ∑ a ∈ A, 1 / ‖x x_1 - cc a‖ + nuclearRepulsion nuclei) * p x ^ 2 = ∑ x_1, ∑ x_2, (fderiv ℝ p x) (Pi.single x_1 (EuclideanSpace.single x_2 1)) ^ 2 / 2 - (∑ x_1, ∑ a ∈ A, 1 / ‖x x_1 - cc a‖) * p x ^ 2 + nuclearRepulsion nuclei * p x ^ 2 + (∑ x_1, ∑ j < x_1, 1 / ‖x x_1 - x j‖) * p x ^ 2 -/ ring
 rw [e]
 --> ⊢ R - 13.36710 ≤ ∫ (x : X), kin p x - a x + R * p x ^ 2 + rep x * p x ^ 2 ∧ (… → ∫ (x : X), kin p x - a x + R * p x ^ 2 + rep x * p x ^ 2 ≤ …)
 by_cases r:Integrable fun x=>rep x*p x^2
 --> r : Integrable (fun x => rep x * p x ^ 2) volume
 · rw [integral_add J r,v]
   --> ⊢ R - 13.36710 ≤ ((∫ (x : X), kin p x) - ∫ (x : X), a x) + R + ∫ (a : X), rep a * p a ^ 2 ∧ (… → ((∫ (x : X), kin p x) - ∫ (x : X), a x) + R + ∫ (a : X), rep a * p a ^ 2 ≤ …)
   have:0≤∫ x,rep x*p x^2:=by unfold rep;/-> ⊢ 0 ≤ ∫ (x : X), (∑ i, ∑ j < i, 1 / ‖x i - x j‖) * p x ^ 2 -/ positivity
   exact ⟨by linarith,fun _=>by linarith⟩
 --> r : ¬Integrable (fun x => rep x * p x ^ 2) volume
 refine ⟨?_,fun h=>(r h).elim⟩
 --> ⊢ R - 13.36710 ≤ ∫ (x : X), kin p x - a x + R * p x ^ 2 + rep x * p x ^ 2
 rw [integral_undef (by exact fun h=>r ((integrable_add_iff_integrable_right J).1 h))]
 --> ⊢ R - 13.36710 ≤ 0
 linarith [rb.2]
lemma bounds (H:Facts) (Q) (p:X→ℝ) (s:ContDiff ℝ (⊤:ℕ∞) p) (c:HasCompactSupport p) (z:∃x,p x≠0) (I:Integrable fun x=>rep x*p x^2) (al:∀a t:ℝ,(M.restrict Q).Allowed fun x=>a*p (t • x)):R-13.36710≤(M.restrict Q).groundEnergy ∧ (M.restrict Q).groundEnergy≤R := by
 obtain ⟨y,hy⟩:=z
 --> y : X;  hy : p y ≠ 0
 let N:=∫ x,p x^2
 have n:0<N:=integral_pos_of_integrable_nonneg_nonzero (x:=y) (s.continuous.pow 2) (ip (s.of_le (by simp)) c) (fun x=>sq_nonneg _) (by simpa)
 let B (t:ℝ):=R+t^2*((∫ x,kin p x)/N)+t*((∫ x,rep x*p x^2)/N)
 have E (t:ℝ) (h:0<t):∃q,(M.restrict Q).IsState q ∧ M.energy q≤B t:=by
  let a:=√(t^Module.finrank ℝ X/N)
  have S (f:X→ℝ):∫ x,a^2*f (t • x)=(∫ x,f x)/N:=by
   rw [integral_const_mul,Measure.integral_comp_smul_of_nonneg volume f t (hR:=h.le),Real.sq_sqrt (by positivity),smul_eq_mul];/-> ⊢ t ^ Module.finrank ℝ X / N * ((t ^ Module.finrank ℝ X)⁻¹ * ∫ (x : X), f x) = (∫ (x : X), f x) / N -/ field_simp
  have st:(M.restrict Q).IsState fun x=>a*p (t • x):=by
   refine ⟨by fun_prop,(c.comp_smul h.ne').mul_left,al a t,?_⟩
   --> ⊢ ∫ (x : Fin 6 → Space), (fun x => a * p (t • x)) x ^ 2 = 1
   simp only [mul_pow];/-> ⊢ ∫ (x : Fin 6 → Space), a ^ 2 * p (t • x) ^ 2 = 1 -/ exact (S fun x=>p x^2).trans (div_self n.ne')
  have r (x):rep x*(a*p (t • x))^2=t*(a^2*(rep (t • x)*p (t • x)^2)):=by
   have:rep (t • x)=rep x*t⁻¹:=by simp [rep,←smul_sub,norm_smul,abs_of_pos h,Finset.sum_mul]
   rw [this];/-> ⊢ rep x * (a * p (t • x)) ^ 2 = t * (a ^ 2 * (rep x * t⁻¹ * p (t • x) ^ 2)) -/ field_simp
  have k (x):kin (fun x=>a*p (t • x)) x=t^2*(a^2*kin p (t • x)):=by
   have d:fderiv ℝ (fun x=>a*p (t • x)) x=_:=(((s.differentiable (by simp) (t • x)).hasFDerivAt.comp x ((hasFDerivAt_id x).const_smul t)).const_mul a).fderiv
   --> d : fderiv ℝ (fun x => a * p (t • x)) x = a • fderiv ℝ p (t • x) ∘SL (t • ContinuousLinearMap.id ℝ X)
   simp only [kin,d,Finset.mul_sum];congr! 2;simp;/-> x✝¹ : Fin 6;  a✝¹ : x✝¹ ∈ Finset.univ;  x✝ : Fin 3;  a✝ : x✝ ∈ Finset.univ  ⊢ (a * (t * (fderiv ℝ p (t • x)) (ee x✝¹ x✝))) ^ 2 / 2 = t ^ 2 * (a ^ 2 * ((fderiv ℝ p (t • x)) (ee x✝¹ x✝) ^ 2 / 2)) -/ ring
  refine ⟨_,st,((en H st).2 ?_).trans ?_⟩
  --> ⊢ Integrable (fun x => rep x * (a * p (t • x)) ^ 2) volume
  · simp only [r];/-> ⊢ Integrable (fun x => t * (a ^ 2 * (rep (t • x) * p (t • x) ^ 2))) volume -/ exact ((I.comp_smul h.ne').const_mul _).const_mul _
  --> ⊢ (R + ∫ (x : X), kin (fun x => a * p (t • x)) x) + ∫ (x : X), rep x * (a * p (t • x)) ^ 2 ≤ B t
  simp only [r,k]
  --> ⊢ (R + ∫ (x : X), t ^ 2 * (a ^ 2 * kin p (t • x))) + ∫ (x : X), t * (a ^ 2 * (rep (t • x) * p (t • x) ^ 2)) ≤ B t
  rw [integral_const_mul,S,integral_const_mul,S fun x=>rep x*p x^2]
 have L:∀e∈(M.restrict Q).energy '' {p|(M.restrict Q).IsState p},R-13.36710≤e:=by
  rintro _ ⟨q,h,rfl⟩;/-> q : (Fin 6 → Space) → ℝ;  h : q ∈ {p | (M.restrict Q).IsState p}  ⊢ R - 13.36710 ≤ (M.restrict Q).energy q -/ exact (en H h).1
 constructor
 --> ⊢ R - 13.36710 ≤ (M.restrict Q).groundEnergy
 · obtain ⟨q,h,-⟩:=E 1 one_pos
   --> q : (Fin 6 → Space) → ℝ;  h : (M.restrict Q).IsState q
   exact le_csInf ⟨_,q,h,rfl⟩ L
 --> ⊢ (M.restrict Q).groundEnergy ≤ R
 have T:Tendsto B (𝓝[>]0) (𝓝 R):=((show Continuous B by fun_prop).tendsto' 0 R (by simp [B])).mono_left nhdsWithin_le_nhds
 refine ge_of_tendsto T (eventually_nhdsWithin_of_forall fun t h=>?_)
 --> t : ℝ;  h : t ∈ Set.Ioi 0  ⊢ (M.restrict Q).groundEnergy ≤ B t
 obtain ⟨q,h,e⟩:=E t h
 --> q : (Fin 6 → Space) → ℝ;  h : (M.restrict Q).IsState q;  e : M.energy q ≤ B t
 exact (csInf_le ⟨_,L⟩ ⟨q,h,rfl⟩).trans e
def dd (x:X) (u:Fin 6×Fin 6):ℝ:=‖x u.1-x u.2‖^2+if u.1=u.2 then 1 else 0
def W (x:X):=expNegInvGlue (100-∑ i,‖x i‖^2)*∏ u,dd x u
def V (a b c d:Space):=(a 2-b 2)*(a 2-c 2)*(a 2-d 2)*(b 2-c 2)*(b 2-d 2)*(c 2-d 2)
def P (q:Space→ℝ) (x:X):=q (x 0)*V (x 1) (x 2) (x 3) (x 4)-q (x 1)*V (x 0) (x 2) (x 3) (x 4)+q (x 2)*V (x 0) (x 1) (x 3) (x 4)-q (x 3)*V (x 0) (x 1) (x 2) (x 4)+q (x 4)*V (x 0) (x 1) (x 2) (x 3)
lemma ws (t:ℝ) (x:X) (s:Equiv.Perm (Fin 6)):W (t • (x∘s))=W (t • x):=by
 unfold W
 --> ⊢ expNegInvGlue (100 - ∑ i, ‖(t • x ∘ ⇑s) i‖ ^ 2) * ∏ u, dd (t • x ∘ ⇑s) u = expNegInvGlue (100 - ∑ i, ‖(t • x) i‖ ^ 2) * ∏ u, dd (t • x) u
 rw [←Equiv.sum_comp s fun i=>‖(t • x) i‖^2,←Equiv.prod_comp (s.prodCongr s) (dd (t • x))]
 --> ⊢ … = expNegInvGlue (100 - ∑ i, ‖(t • x) (s i)‖ ^ 2) * ∏ i, dd (t • x) ((Equiv.prodCongr s s) i)
 simp [dd]
lemma wg (g:Space→Space) (z:g 0=0) (h:∀a b,‖g a-g b‖^2=‖a-b‖^2) (t:ℝ) (x:X):W (t • (g∘x))=W (t • x):=by
 have k (a):‖g a‖^2=‖a‖^2:=by simpa only [z,sub_zero] using h a 0
 simp only [W,dd,Pi.smul_apply,Function.comp,←smul_sub,norm_smul,mul_pow,h,k]
lemma pa (q):Pauli 5 (P q):=by
 intro i j h k x
 --> i j : Fin 6;  h : i ≠ j;  k : ↑i < 5 ↔ ↑j < 5;  x : Fin 6 → Space
 --> ⊢ P q (x ∘ ⇑(Equiv.swap i j)) = -P q x
 fin_cases i <;> fin_cases j <;> simp at h k <;> simp [P,Equiv.swap_apply_def] <;> unfold V <;> ring
lemma pb (q):PureSpin 5 (P q):=by
 intro j h x
 --> j : Fin 6;  h : 5 ≤ ↑j;  x : Fin 6 → Space  ⊢ P q x = ∑ i with ↑i < 5, P q (x ∘ ⇑(Equiv.swap i j))
 obtain rfl:j=5:=by omega
 --> ⊢ P q x = ∑ i with ↑i < 5, P q (x ∘ ⇑(Equiv.swap i 5))
 simp [Finset.sum_filter,Fin.sum_univ_six,P,Equiv.swap_apply_def]
 unfold V;ring
lemma both (H:Facts) (Q:(X→ℝ)→Prop) (q:Space→ℝ) (s:ContDiff ℝ (⊤:ℕ∞) q) (z:P q (fun i=>!₂[if i=4 then 1 else 0,0,(i.val:ℝ)])≠0) (h:∀a t:ℝ,Q fun x=>a*(W (t • x)*P q (t • x))):(M.restrict fun p=>PureSpin 5 p∧Q p).groundEnergy∈Set.Icc (R-13.36710) R:=by
 have sp:ContDiff ℝ (⊤:ℕ∞) (P q):=by unfold P V;fun_prop
 have se:ContDiff ℝ (⊤:ℕ∞) expNegInvGlue:=expNegInvGlue.contDiff
 have sw:ContDiff ℝ (⊤:ℕ∞) W:=by
  refine ContDiff.mul ?_ (contDiff_prod fun u _=>?_) <;> simp only [dd,ns] <;> fun_prop
 have c:HasCompactSupport W:=by
  refine .intro (isCompact_closedBall 0 10) fun x h=>mul_eq_zero_of_left (expNegInvGlue.zero_of_nonpos ?_) _
  --> x : X;  h : x ∉ Metric.closedBall 0 10  ⊢ 100 - ∑ i, ‖x i‖ ^ 2 ≤ 0
  contrapose! h
  --> h : 0 < 100 - ∑ i, ‖x i‖ ^ 2  ⊢ x ∈ Metric.closedBall 0 10
  rw [mem_closedBall_zero_iff,pi_norm_le_iff_of_nonneg (by norm_num)]
  --> ⊢ ∀ (i : Fin 6), ‖x i‖ ≤ 10
  intro i
  --> i : Fin 6
  have:=Finset.single_le_sum (fun i _=>sq_nonneg ‖x i‖) (Finset.mem_univ i)
  --> this : ‖x i‖ ^ 2 ≤ ∑ x_1, ‖x x_1‖ ^ 2
  nlinarith
 refine bounds H _ (fun x=>W x*P q x) (sw.mul sp) c.mul_right ⟨_,mul_ne_zero (mul_pos ?_ ?_).ne' z⟩ ?_ fun a t=>⟨?_,?_,h a t⟩
 --> ⊢ 0 < expNegInvGlue (100 - ∑ i, ‖!₂[if i = 4 then 1 else 0, 0, ↑↑i]‖ ^ 2)
 · apply expNegInvGlue.pos_of_pos
   --> ⊢ 0 < 100 - ∑ i, ‖!₂[if i = 4 then 1 else 0, 0, ↑↑i]‖ ^ 2
   simp [ns,Fin.sum_univ_six];/-> ⊢ 1 + 2 ^ 2 + 3 ^ 2 + (1 + 4 ^ 2) + 5 ^ 2 < 100 -/ norm_num
 --> ⊢ 0 < ∏ u, dd (fun i => !₂[if i = 4 then 1 else 0, 0, ↑↑i]) u
 · refine Finset.prod_pos fun u _=>?_
   --> u : Fin 6 × Fin 6;  x✝ : u ∈ Finset.univ  ⊢ 0 < dd (fun i => !₂[if i = 4 then 1 else 0, 0, ↑↑i]) u
   unfold dd
   --> ⊢ 0 < ‖… u.1 - (fun i => !₂[if i = 4 then 1 else 0, 0, ↑↑i]) u.2‖ ^ 2 + if u.1 = u.2 then 1 else 0
   by_cases h:u.1=u.2
   --> h : u.1 = u.2
   · simp [h]
   --> h : ¬u.1 = u.2
   rw [if_neg h,add_zero]
   --> ⊢ 0 < ‖(fun i => !₂[if i = 4 then 1 else 0, 0, ↑↑i]) u.1 - (fun i => !₂[if i = 4 then 1 else 0, 0, ↑↑i]) u.2‖ ^ 2
   refine pow_pos (norm_sub_pos_iff.2 fun e=>h ?_) 2
   --> e : (fun i => !₂[if i = 4 then 1 else 0, 0, ↑↑i]) u.1 = (fun i => !₂[if i = 4 then 1 else 0, 0, ↑↑i]) u.2
   --> ⊢ u.1 = u.2
   simpa [Fin.ext_iff] using congrArg (fun y:Space=>y 2) e
 --> ⊢ Integrable (fun x => rep x * (W x * P q x) ^ 2) volume
 · simp only [rep,Finset.sum_mul]
   --> ⊢ Integrable (fun x => ∑ x_1, ∑ i < x_1, 1 / ‖x x_1 - x i‖ * (W x * P q x) ^ 2) volume
   refine integrable_finset_sum _ fun i _=>integrable_finset_sum _ fun j h=>Continuous.integrable_of_hasCompactSupport ?_ (c.mono (by intro x;simp;/-> i : Fin 6;  x✝ : i ∈ Finset.univ;  j : Fin 6;  h : j ∈ Finset.Iio i;  x : X  ⊢ ¬x i - x j = 0 → ¬W x = 0 → ¬P q x = 0 → ¬W x = 0 -/ tauto))
   --> i : Fin 6;  x✝ : i ∈ Finset.univ;  j : Fin 6;  h : j ∈ Finset.Iio i
   --> ⊢ Continuous fun x => 1 / ‖x i - x j‖ * (W x * P q x) ^ 2
   have ce:=se.continuous
   --> ce : Continuous expNegInvGlue
   have cp:=sp.continuous
   --> cp : Continuous (P q)
   have C:Continuous fun x:X=>‖x i-x j‖^3*(expNegInvGlue (100-∑ i,‖x i‖^2)*(∏ u∈Finset.univ.erase (i,j),dd x u)*P q x)^2:=by unfold dd;/-> ⊢ Continuous fun x => ‖x i - x j‖ ^ 3 * ((… * ∏ u ∈ Finset.univ.erase (i, j), (‖x u.1 - x u.2‖ ^ 2 + if u.1 = u.2 then 1 else 0)) * P q x) ^ 2 -/ fun_prop
   refine C.congr fun x=>?_
   --> x : X
   --> ⊢ ‖x i - x j‖ ^ 3 * ((expNegInvGlue (100 - ∑ i, ‖x i‖ ^ 2) * ∏ u ∈ Finset.univ.erase (i, j), dd x u) * P q x) ^ 2 = 1 / ‖x i - x j‖ * (W x * P q x) ^ 2
   rw [W,←Finset.mul_prod_erase _ (dd x) (Finset.mem_univ (i,j)),show dd x (i,j)=‖x i-x j‖^2 by simp [dd,(Finset.mem_Iio.1 h).ne']]
   --> ⊢ … = 1 / ‖x i - x j‖ * (expNegInvGlue (100 - ∑ i, ‖x i‖ ^ 2) * (‖x i - x j‖ ^ 2 * ∏ x_1 ∈ Finset.univ.erase (i, j), dd x x_1) * P q x) ^ 2
   field_simp
 --> a t : ℝ  ⊢ M.Allowed fun x => a * (W (t • x) * P q (t • x))
 · intro i j h k x
   --> i j : Fin 6;  h : i ≠ j;  k : ↑i < 5 ↔ ↑j < 5;  x : Fin 6 → Space
   --> ⊢ (fun x => a * (W (t • x) * P q (t • x))) (x ∘ ⇑(Equiv.swap i j)) = -(fun x => a * (W (t • x) * P q (t • x))) x
   have e:P q (t • (x∘Equiv.swap i j))=_:=pa q i j h k (t • x)
   --> e : P q (t • x ∘ ⇑(Equiv.swap i j)) = -P q (t • x)
   simp [ws,e]
 --> a t : ℝ  ⊢ PureSpin 5 fun x => a * (W (t • x) * P q (t • x))
 · intro j h x
   --> j : Fin 6;  h : 5 ≤ ↑j;  x : Fin 6 → Space
   --> ⊢ (fun x => a * (W (t • x) * P q (t • x))) x = ∑ i with ↑i < 5, (fun x => a * (W (t • x) * P q (t • x))) (x ∘ ⇑(Equiv.swap i j))
   simp only [ws,←Finset.mul_sum]
   --> ⊢ a * (W (t • x) * P q (t • x)) = a * (W (t • x) * ∑ i with ↑i < 5, P q (t • x ∘ ⇑(Equiv.swap i j)))
   rw [pb q j h (t • x)];/-> ⊢ a * (W (t • x) * ∑ i with ↑i < 5, P q ((t • x) ∘ ⇑(Equiv.swap i j))) = … -/ rfl
theorem main : Facts → Claim (-13.36710) ∧ ¬Claim (13.367100001) := by
 intro H
 --> H : Facts
 have r (θ):=wg (rotateAboutZ θ) (by simp [rotateAboutZ]) (fun a b=>by
  --> θ : ℝ;  a b : Space  ⊢ ‖rotateAboutZ θ a - rotateAboutZ θ b‖ ^ 2 = ‖a - b‖ ^ 2
  simp only [ns];simp [rotateAboutZ]
  --> ⊢ (Real.cos θ * a.ofLp 0 - Real.sin θ * a.ofLp 1 - (Real.cos θ * b.ofLp 0 - Real.sin θ * b.ofLp 1)) ^ 2 + (Real.sin θ * a.ofLp 0 + Real.cos θ * a.ofLp 1 - (Real.sin θ * b.ofLp 0 + Real.cos θ * b.ofLp 1)) ^ 2 = (a.ofLp 0 - b.ofLp 0) ^ 2 + (a.ofLp 1 - b.ofLp 1) ^ 2
  linear_combination ((a 0-b 0)^2+(a 1-b 1)^2)*Real.sin_sq_add_cos_sq θ)
 --> r : ∀ (θ t : ℝ) (x : X), W (t • rotateAboutZ θ ∘ x) = W (t • x)
 have m:=wg (fun r=>!₂[r 0,-r 1,r 2]) (by simp) (fun a b=>by simp only [ns];simp;/-> a b : Space  ⊢ (-a.ofLp 1 + b.ofLp 1) ^ 2 = (a.ofLp 1 - b.ofLp 1) ^ 2 -/ ring)
 --> m : ∀ (t : ℝ) (x : X), W (t • (fun r => !₂[r.ofLp 0, -r.ofLp 1, r.ofLp 2]) ∘ x) = W (t • x)
 have n:=wg (fun r=> -r) (by simp) (fun a b=>by simp only [ns];simp;/-> a b : Space  ⊢ (-a.ofLp 0 + b.ofLp 0) ^ 2 + (-a.ofLp 1 + b.ofLp 1) ^ 2 + (-a.ofLp 2 + b.ofLp 2) ^ 2 = (a.ofLp 0 - b.ofLp 0) ^ 2 + (a.ofLp 1 - b.ofLp 1) ^ 2 + (a.ofLp 2 - b.ofLp 2) ^ 2 -/ ring)
 --> n : ∀ (t : ℝ) (x : X), W (t • (fun r => -r) ∘ x) = W (t • x)
 have a:reference.groundEnergy∈Set.Icc (R-13.36710) R:=by
  refine both H _ (fun r=>r 2^4) (by fun_prop) (by simp [P,V];norm_num) fun a t=>⟨fun θ x=>?_,fun x=>?_,fun x=>?_⟩
  --> a t θ : ℝ;  x : Fin 6 → Space
  --> ⊢ (fun x => a * (W (t • x) * P (fun r => r.ofLp 2 ^ 4) (t • x))) (rotateAboutZ θ ∘ x) + (fun x => a * (W (t • x) * P (fun r => r.ofLp 2 ^ 4) (t • x))) (rotateAboutZ (-θ) ∘ x) = 2 * Real.cos (↑0 * θ) * (fun x => a * (W (t • x) * P (fun r => r.ofLp 2 ^ 4) (t • x))) x
  all_goals simp only [r,m,n];simp [P,V,rotateAboutZ,-mul_eq_mul_left_iff] <;> ring
 have b:states.groundEnergy∈Set.Icc (R-13.36710) R:=by
  refine both H _ (fun r=>r 0*r 2) (by fun_prop) (by simp [P,V];norm_num) fun a t=>⟨fun θ x=>?_,fun x=>?_⟩
  --> a t θ : ℝ;  x : Fin 6 → Space
  --> ⊢ (fun x => a * (W (t • x) * P (fun r => r.ofLp 0 * r.ofLp 2) (t • x))) (rotateAboutZ θ ∘ x) + (fun x => a * (W (t • x) * P (fun r => r.ofLp 0 * r.ofLp 2) (t • x))) (rotateAboutZ (-θ) ∘ x) = 2 * Real.cos (↑1 * θ) * (fun x => a * (W (t • x) * P (fun r => r.ofLp 0 * r.ofLp 2) (t • x))) x
  all_goals simp only [r,n];simp [P,V,rotateAboutZ,-mul_eq_mul_left_iff] <;> ring
 unfold Claim quantity
 --> ⊢ -13.36710 ≤ states.groundEnergy - reference.groundEnergy ∧ ¬13.367100001 ≤ states.groundEnergy - reference.groundEnergy
 exact ⟨by linarith [a.2,b.1],by linarith [a.1,b.2]⟩
end
```
